# Energy of H₅⁴⁺ in a planar arrangement: bounds proved in Lean

## Problem

I want rigorous lower and upper bounds on the ground-state energy of H₅⁴⁺ in a planar arrangement, in hartree. It has one electron. The Hamiltonian is the nonrelativistic Coulomb one, with fixed point nuclei, and the energy includes their repulsion. The Lean file below gives their positions in bohr.

## Result

The exact value is between 1.3789569957477248071497772840338 and 1.3789569957477248071966698557729. The bounds differ by 3.4e-20 of the upper one.

## The claim in Lean 4

```lean
import Mathlib

open MeasureTheory

abbrev Space := EuclideanSpace ℝ (Fin 3)

/-- `N` quantum particles: their masses, their potential energy, and a condition on their wave function. -/
structure Particles (N : ℕ) where
  mass : Fin N → ℝ
  potential : (Fin N → Space) → ℝ
  Allowed : ((Fin N → Space) → ℝ) → Prop

def Particles.IsState {N : ℕ} (S : Particles N) (ψ : (Fin N → Space) → ℝ) : Prop :=
  ContDiff ℝ (⊤ : ℕ∞) ψ ∧ HasCompactSupport ψ ∧ S.Allowed ψ ∧ ∫ x, ψ x ^ 2 = 1

noncomputable def kinetic {N : ℕ} (mass : Fin N → ℝ) (ψ : (Fin N → Space) → ℝ)
    (x : Fin N → Space) : ℝ :=
  ∑ i, ∑ k, fderiv ℝ ψ x (Pi.single i (EuclideanSpace.single k 1)) ^ 2 / (2 * mass i)

noncomputable def Particles.energy {N : ℕ} (S : Particles N) (ψ : (Fin N → Space) → ℝ) : ℝ :=
  ∫ x, (kinetic S.mass ψ x + S.potential x * ψ x ^ 2)

noncomputable def Particles.groundEnergy {N : ℕ} (S : Particles N) : ℝ :=
  sInf (S.energy '' {ψ | S.IsState ψ})

/-- The Pauli principle for electrons, of which the first `up` have spin up and the rest spin down. -/
def Pauli {N : ℕ} (up : ℕ) (ψ : (Fin N → Space) → ℝ) : Prop :=
  ∀ i j : Fin N, i ≠ j → (i.val < up ↔ j.val < up) → ∀ x, ψ (x ∘ Equiv.swap i j) = -ψ x

/-- The Coulomb energy of electrons at `x`, among nuclei given as (charge, position). -/
noncomputable def coulomb {N : ℕ} (nuclei : List (ℝ × Space)) (x : Fin N → Space) : ℝ :=
  ∑ i, ((∑ j ∈ Finset.Iio i, 1 / ‖x i - x j‖) - (nuclei.map fun n => n.1 / ‖x i - n.2‖).sum)

/-- The Coulomb repulsion of the nuclei, with each pair counted once. -/
noncomputable def nuclearRepulsion : List (ℝ × Space) → ℝ
  | [] => 0
  | n :: rest => (rest.map fun m => n.1 * m.1 / ‖n.2 - m.2‖).sum + nuclearRepulsion rest

/-- `N` electrons, `up` of them with spin up, among fixed nuclei. -/
noncomputable def molecule (N up : ℕ) (nuclei : List (ℝ × Space)) : Particles N where
  mass _ := 1
  potential x := coulomb nuclei x + nuclearRepulsion nuclei
  Allowed := Pauli up

/-- The same particles, with a further condition on their wave function. -/
def Particles.restrict {N : ℕ} (S : Particles N) (P : ((Fin N → Space) → ℝ) → Prop) : Particles N :=
  { S with Allowed := fun ψ => S.Allowed ψ ∧ P ψ }

/-- The same particles, with `V` added to their potential energy. -/
def Particles.perturb {N : ℕ} (S : Particles N) (V : (Fin N → Space) → ℝ) : Particles N :=
  { S with potential := fun x => S.potential x + V x }

/-- The energy levels, by the min-max principle. They are counted from 0, with multiplicity. -/
noncomputable def Particles.level {N : ℕ} (S : Particles N) (k : ℕ) : ℝ :=
  sInf {E | ∃ ψ : Fin (k + 1) → (Fin N → Space) → ℝ, ∀ c : Fin (k + 1) → ℝ, ∑ a, c a ^ 2 = 1 →
    S.IsState (∑ a, c a • ψ a) ∧ S.energy (∑ a, c a • ψ a) ≤ E}

noncomputable def mean {N : ℕ} (f ψ : (Fin N → Space) → ℝ) : ℝ :=
  ∫ x, f x * ψ x ^ 2

/-- The value of `A` in the ground state, or its least value if there are several: the lower limit of
`A ψ` as the energy of `ψ` tends to the lowest. -/
noncomputable def Particles.groundValue {N : ℕ} (S : Particles N) (A : ((Fin N → Space) → ℝ) → ℝ) : ℝ :=
  sSup {a | ∃ ε > 0, ∀ ψ, S.IsState ψ → S.energy ψ ≤ S.groundEnergy + ε → a ≤ A ψ}

noncomputable def nuclei : List (ℝ × Space) :=
  [(1, !₂[-1.626, 1.301, 0]), (1, !₂[-0.079, 0.182, 0]), (1, !₂[1.411, 1.968, 0]),
   (1, !₂[-0.813, -1.652, 0]), (1, !₂[1.107, -1.799, 0])]

noncomputable def quantity : ℝ :=
  (molecule 1 1 nuclei).groundEnergy

def Claim (bound : ℝ) : Prop :=
  bound ≤ quantity
```

## Numerical facts

These assertions were checked in ball arithmetic. The proof assumes them, as the proposition `Facts` about exact real numbers, with their definitions in the namespace `Numerics`. A body of `...` stands for an array in the certificate.

```python
# Left out here: 62 repetitive lines, which define qm_gauss_derivative, qm_gauss_coefficient, qm_boys_down, qm_hermite_coulomb, qm_expansion, qm_product, qm_overlap, qm_slopes, qm_triple.

def gs(a: Real, b: Real, d: Real) -> Real:
    q = pi/(a+b)
    return exp(-(a*b/(a+b))*d)*q*sqrt(q)
def gk(a: Real, b: Real, d: Real) -> Real:
    u = a*b/(a+b)
    return u*(3-2*u*d)
def gkk(a: Real, b: Real, d: Real) -> Real:
    u = a*b/(a+b)
    v = u*d
    return u*u*(15+v*(4*v-20))
hp = sqrt(pi)/2
tiny = 0.0000001234
def bz(x: Real) -> Real:
    r = sqrt(x)
    return erf(r)/r*hp if tiny < x else boys(0,x)

def sz(e: Nat) -> Nat: ...
def st(e: Nat) -> Nat: ...
def ald(i: Nat) -> Real: ...
def cen(i: Nat) -> Nat: ...
def off(i: Nat, k: Nat) -> Real: ...
def cd(t: Nat, i: Nat, k: Nat) -> Real: ...
def par(i: Nat) -> Real: ...
def zd(e: Nat, c: Nat) -> Real: ...
def wd(e: Nat, c: Nat, k: Nat) -> Real: ...
def zv(e: Nat) -> Real: ...
@table(6,3)
def nu(c: Nat, k: Nat) -> Real:
    return (real(-1.626) if c==0 else real(-0.079) if c==1 else real(1.411) if c==2 else real(-0.813) if c==3 else real(1.107) if c==4 else real(0.1)) if k==0 else (real(1.301) if c==0 else real(0.182) if c==1 else real(1.968) if c==2 else real(-1.652) if c==3 else real(-1.799) if c==4 else real(0)) if k==1 else real(0)
sh = par(0)+par(1)
ka = sqrt(2*sh)
@table(st(71))
def al(i: Nat) -> Real:
    return ald(i) if 0<ald(i) else 1
@table(st(71),3)
def px(i: Nat, k: Nat) -> Real:
    return nu(cen(i),k)+off(i,k)
@table(5,st(71),3)
def rx(c: Nat, i: Nat, k: Nat) -> Real:
    return al(i)*(px(i,k)-nu(c,k))
@table(6,st(71))
def co(t: Nat, i: Nat) -> Real:
    return cd(t,i,0)+cd(t,i,1)
def ch(e: Nat, c: Nat) -> Real:
    return 1 if e==70 else zd(e,c)
def dq(i: Nat, j: Nat) -> Real:
    return (px(i,0)-px(j,0))**2+(px(i,1)-px(j,1))**2+(px(i,2)-px(j,2))**2
def xq(c: Nat, i: Nat, j: Nat) -> Real:
    return ((rx(c,i,0)+rx(c,j,0))**2+(rx(c,i,1)+rx(c,j,1))**2+(rx(c,i,2)+rx(c,j,2))**2)/(al(i)+al(j))
def wq(c: Nat, i: Nat, j: Nat) -> Real:
    p = al(i)+al(j)
    return 2*pi/p*exp(-(al(i)*al(j)/p)*dq(i,j))*bz(xq(c,i,j))
def eq1(c: Nat, i: Nat, j: Nat, w: Real) -> Real:
    p = 1/(al(i)+al(j))
    q = pi*p
    k = exp(-(al(i)*al(j)*p)*dq(i,j))*q
    x = xq(c,i,j)
    return co(c,i)*co(c,j)*p*(x*w+w/2+k*exp(-x))-k*sqrt(q)*(co(c,i)*co(5,j)+co(5,i)*co(c,j))+co(5,i)*w*co(5,j)
def wv(e: Nat, c: Nat) -> Real:
    return wd(e,c,0)+wd(e,c,1)
def er(e: Nat, c: Nat) -> Real:
    o = st(e)
    @table(sz(e),sz(e))
    def w(i: Nat, j: Nat) -> Real:
        return wq(c,o+i,o+j) if j<i else 0
    return max(abs(sum(co(5,o+i)*wq(c,o+i,o+i)*co(5,o+i)+2*sum(co(5,o+i)*w(i,j)*co(5,o+j) for j in range(i)) for i in range(sz(e)))-wv(e,c)), sum(eq1(c,o+i,o+i,wq(c,o+i,o+i))+2*sum(eq1(c,o+i,o+j,w(i,j)) for j in range(i)) for i in range(sz(e))))
def eq0(i: Nat, j: Nat, u: Real, v: Real) -> Real:
    d = dq(i,j)
    return gs(al(i),al(j),d)*(co(5,i)*co(5,j)*gkk(al(i),al(j),d)+(co(5,i)*v+u*co(5,j))*gk(al(i),al(j),d)+u*v)
def fc(e: Nat, i: Nat) -> Real:
    return sum(ch(e,c)*co(c,i) for c in range(5))
def er0(e: Nat) -> Real:
    o = st(e)
    @table(sz(e))
    def h(i: Nat) -> Real:
        return sh*co(5,o+i)-fc(e,o+i)
    return sum(eq0(o+i,o+i,h(i),h(i))+2*sum(eq0(o+i,o+j,h(i),h(j)) for j in range(i)) for i in range(sz(e)))
def eps(e: Nat) -> Real:
    return sqrt(er0(e)/sh)+sum(abs(ch(e,c))*sqrt(er(e,c)/ka) for c in range(5))
def dm(e: Nat, f: Nat) -> Real:
    return sum(co(5,st(e)+i)*(gs(al(st(e)+i),al(st(f)+j),dq(st(e)+i,st(f)+j))*(gk(al(st(e)+i),al(st(f)+j),dq(st(e)+i,st(f)+j))+sh))*co(5,st(f)+j) for i in range(sz(e)) for j in range(sz(f)))
def wm(c: Nat, e: Nat, f: Nat) -> Real:
    return sum(co(5,st(e)+i)*wq(c,st(e)+i,st(f)+j)*co(5,st(f)+j) for i in range(sz(e)) for j in range(sz(f)))
def sm(e: Nat, f: Nat) -> Real:
    return sum(co(5,st(e)+i)*gs(al(st(e)+i),al(st(f)+j),dq(st(e)+i,st(f)+j))*co(5,st(f)+j) for i in range(sz(e)) for j in range(sz(f)))
def tq(e: Nat) -> Real:
    return ka*4/ch(e,e//14)
def ga0() -> Real:
    return 1-(5+1.003*par(2)+335*sum((tq(e)*eps(e))**2 for e in range(70)))/(ka*4)

assert 0<sh
assert 0<par(2)
assert all(0<ch(e,e//14) and all(c==e//14 or ch(e,c)==0 for c in range(5)) for e in range(70))
assert all(psd(14,lambda i,j: -(dm(14*c+i,14*c+j)-ka*4*wm(c,14*c+i,14*c+j))-(real(1) if i==j else real(0))) for c in range(5))
assert psd(70,lambda i,j: (par(2) if i==j else 0)+zv(i)*zv(j)-(1-tq(i))*dm(i,j)*(1-tq(j)))
ga = show(ga0())
assert 0<ga
@table(5)
def em(c: Nat) -> Real:
    return show(er(70,c))
ep = sqrt(er0(70)/sh)+sum(abs(ch(70,c))*sqrt(em(c)/ka) for c in range(5))
dd = dm(70,70)
qq = show(dd-sum(wv(70,c) for c in range(5)))
qe = sum(em(c) for c in range(5))
rep = sum(real(1)*real(1)/sqrt(sum((nu(a,k)-nu(b,k))**2 for k in range(3))) for a in range(5) for b in range(a))
assert qq+qe<ga*dd
assert show(ep**2)<=show(ga*(qq-qe))
assert 1.3789569957477248071497772840338<=rep-sh
assert qq+qe<(1.3789569957477248071966698557729-rep+sh)*sm(70,70)
```

## Proof

Comments that start with `-->` or `/->` are Lean's own output: what is new in the first goal and its hypotheses before the next tactic, apart from very long entries. In them, … is a subterm that hasn't changed since that goal or hypothesis was last shown.

```lean
-- Left out here: 1103 repetitive declarations (Config, unit, unitOf, …, green₁).
section
noncomputable section
namespace My
open QM Numerics Finset Real
def g (a:ℝ) (A:Space) := gto a A ![0,0,0]
def kg (s a:ℝ) (A x:Space) := -lap (g a A) x/2+s*g a A x
def ds (A B:Space) := (A 0-B 0)^2+(A 1-B 1)^2+(A 2-B 2)^2
def bx (a b:ℝ) (A B C:Space) := (a+b)*ds (productCentre a A b B) C
variable {a b s:ℝ} {A B C:Space}
lemma tg (h:0<a) : Trial (g a A) := by unfold g; /-> ⊢ Trial (gto a A ![0, 0, 0]) -/ fun_prop (disch:=assumption)
lemma tk (h:0<a) : Trial (kg s a A) := by unfold kg g; /-> ⊢ Trial fun x => -lap (gto a A ![0, 0, 0]) x / 2 + s * gto a A ![0, 0, 0] x -/ fun_prop (disch:=assumption)
lemma bz_eq (x:ℝ) : bz x=boys 0 x := by
  simp only [bz]; split_ifs with h
  swap; /-> h : ¬tiny < x  ⊢ boys 0 x = boys 0 x -/ rfl
  --> h : tiny < x  ⊢ erf √x / √x * hp = boys 0 x
  have p:0<x := lt_trans (by norm_num [tiny]) h
  rw [←one_mul √x]; nth_rw 2 [one_mul]
  --> ⊢ erf (1 * √x) / √x * hp = boys 0 x
  rw [←softCoulomb_eq_erf 1 (by positivity),softCoulomb_eq_boys,sq_sqrt p.le,hp]
  --> ⊢ 2 * 1 / √π * boys 0 (1 ^ 2 * x) * (√π / 2) = boys 0 x
  simp; /-> ⊢ 2 / √π * boys 0 x * (√π / 2) = boys 0 x -/ field_simp
lemma eds (u:ℝ) : exp (u*ds A B)=exp (u*(A 0-B 0)^2)*exp (u*(A 1-B 1)^2)*exp (u*(A 2-B 2)^2) := by
  simp only [ds,mul_add,exp_add]
lemma ov (h:0<a+b) (l m) : ∫ x,gto a A l x*gto b B m x=gs a b (ds A B)*∏ k,qm_expansion (l k) (m k) 0 (1/(2*(a+b))) (b*(B k-A k)/(a+b)) (a*(A k-B k)/(a+b)) := by
  rw [gto_overlap h]
  --> ⊢ ∏ k, qm_overlap a (A.ofLp k) (l k) b (B.ofLp k) (m k) = …
  simp only [gs,eds,Fin.prod_univ_three,qm_overlap,qm_product]
  have e:=sq_sqrt (show 0≤π/(a+b) by positivity)
  --> e : √(π / (a + b)) ^ 2 = π / (a + b)  ⊢ (long)
  generalize √(π/(a+b))=r at *
  --> r : ℝ;  e : r ^ 2 = π / (a + b)  ⊢ (long)
  rw [←e]; push_cast; ring
lemma x0 (t h u v) : qm_expansion 0 0 t h u v=if t=0 then 1 else 0 := by
  rw [qm_expansion]; cases t <;> simp
lemma x1 (i j t h u v) (p:i+j<t) : qm_expansion i j t h u v=0 := by
  rw [qm_expansion]; simp [p]
lemma x2 (i j t h u v) : qm_expansion (i+1) j t h u v=if i+1+j<t then 0 else (if t=0 then 0 else h*qm_expansion i j (t-1) h u v)+u*qm_expansion i j t h u v+(t+1)*qm_expansion i j (t+1) h u v := by
  rw [qm_expansion]; simp
lemma x3 (j t h u v) : qm_expansion 0 (j+1) t h u v=if j+1<t then 0 else (if t=0 then 0 else h*qm_expansion 0 j (t-1) h u v)+v*qm_expansion 0 j t h u v+(t+1)*qm_expansion 0 j (t+1) h u v := by
  rw [qm_expansion]; simp
def ll : Fin 4→Fin 3→ℕ := ![![0,0,0],![2,0,0],![0,2,0],![0,0,2]]
lemma kge (x) : kg s a A x=∑ i,![3*a+s,-2*a^2,-2*a^2,-2*a^2] i*gto a A (ll i) x := by
  simp only [kg,g,lap_gto]
  --> ⊢ (-∑ k, (↑(![0, 0, 0] k) * (↑(![0, 0, 0] k) - 1) * gto a A (Function.update ![0, 0, 0] k (![0, 0, 0] k - 2)) x - 2 * a * (2 * ↑(![0, 0, 0] k) + 1) * gto a A ![0, 0, 0] x + 4 * a ^ 2 * gto a A (Function.update ![0, 0, 0] k (![0, 0, 0] k + 2)) x)) / 2 + s * gto a A ![0, 0, 0] x = …
  simp [Fin.sum_univ_three,Fin.sum_univ_four,gto,ll,Fin.prod_univ_three]; ring
lemma iSS (h:0<a+b) : ∫ x,g a A x*g b B x=gs a b (ds A B) := by
  simp [g,ov h,Fin.prod_univ_three,x0,x1,x2,x3]
lemma iKS (ha:0<a) (hb:0<b) : ∫ x,kg s a A x*g b B x=gs a b (ds A B)*(gk a b (ds A B)+s) := by
  have h:=add_pos ha hb
  --> h : 0 < a + b
  simp only [kge,g,sum_mul,mul_assoc]
  --> ⊢ ∫ (x : Space), ∑ x_1, ![3 * a + s, -2 * a ^ 2, -2 * a ^ 2, -2 * a ^ 2] x_1 * (gto a A (ll x_1) x * gto b B ![0, 0, 0] x) = …
  rw [integral_finsetSum _ (by intros; /-> i✝ : Fin (Nat.succ 0).succ.succ.succ;  a✝ : i✝ ∈ univ  ⊢ Integrable (fun x => … i✝ * (gto a A (ll i✝) x * gto b B ![0, 0, 0] x)) volume -/ fun_prop (disch:=assumption))]
  --> ⊢ ∑ i, ∫ (a_1 : Space), … i * (gto a A (ll i) a_1 * gto b B ![0, 0, 0] a_1) = …
  simp only [integral_const_mul,ov h]
  --> ⊢ ∑ x, … x * (gs a b (ds A B) * ∏ x_1, qm_expansion (ll x x_1) (![0, 0, 0] x_1) 0 (1 / (2 * (a + b))) (b * (B.ofLp x_1 - A.ofLp x_1) / (a + b)) (a * (A.ofLp x_1 - B.ofLp x_1) / (a + b))) = …
  generalize gs _ _ _=S
  --> S : ℝ  ⊢ ∑ x, … * (S * …) = S * (gk a b (ds A B) + s)
  simp [Fin.sum_univ_four,ll,Fin.prod_univ_three,x0,x1,x2,x3,gk,ds]
  field_simp; /-> ⊢ S * ((3 * a + s) * (a + b) ^ 2 + -(a ^ 2 * (2 * b ^ 2 * (B.ofLp 0 - A.ofLp 0) ^ 2 + (a + b))) + -(a ^ 2 * (2 * b ^ 2 * (B.ofLp 1 - A.ofLp 1) ^ 2 + (a + b))) + -(a ^ 2 * (2 * b ^ 2 * (B.ofLp 2 - A.ofLp 2) ^ 2 + (a + b)))) = S * (a * b * (3 * (a + b) - a * 2 * b * ((A.ofLp 0 - B.ofLp 0) ^ 2 + (A.ofLp 1 - B.ofLp 1) ^ 2 + (A.ofLp 2 - B.ofLp 2) ^ 2)) + s * (a + b) ^ 2) -/ ring
set_option maxHeartbeats 2000000 in
lemma iKK (ha:0<a) (hb:0<b) : ∫ x,kg s a A x*kg s b B x=gs a b (ds A B)*(gkk a b (ds A B)+2*s*gk a b (ds A B)+s^2) := by
  have h:=add_pos ha hb
  --> h : 0 < a + b
  simp only [kge]
  --> ⊢ ∫ (x : Space), (∑ i, ![3 * a + s, -2 * a ^ 2, -2 * a ^ 2, -2 * a ^ 2] i * gto a A (ll i) x) * ∑ i, ![3 * b + s, -2 * b ^ 2, -2 * b ^ 2, -2 * b ^ 2] i * gto b B (ll i) x = …
  rw [integral_sum_mul_sum _ _ _ _ (by intros; /-> i✝ : Fin (Nat.succ 0).succ.succ.succ;  a✝¹ : i✝ ∈ univ;  j✝ : Fin (Nat.succ 0).succ.succ.succ;  a✝ : j✝ ∈ univ  ⊢ Integrable (fun x => gto a A (ll i✝) x * gto b B (ll j✝) x) volume -/ fun_prop (disch:=assumption))]
  --> ⊢ ∑ i, ∑ j, (… * ∫ (x : Space), gto a A (ll i) x * gto b B (ll j) x) * … j = …
  simp only [ov h]
  --> ⊢ ∑ x, ∑ x_1, … x * (gs a b (ds A B) * ∏ x_2, qm_expansion (ll x x_2) (ll x_1 x_2) 0 (1 / (2 * (a + b))) (b * (B.ofLp x_2 - A.ofLp x_2) / (a + b)) (a * (A.ofLp x_2 - B.ofLp x_2) / (a + b))) * … x_1 = …
  generalize gs _ _ _=S
  --> S : ℝ  ⊢ ∑ x, ∑ x_1, … * (S * …) * … = S * …
  simp [Fin.sum_univ_four,ll,Fin.prod_univ_three,x0,x1,x2,x3,gk,gkk,ds]
  field_simp; ring
lemma iW (h:0<a+b) : ∫ x,1/‖x-C‖*(g a A x*g b B x)=2*π/(a+b)*exp (-(a*b/(a+b))*ds A B)*boys 0 (bx a b A B C) := by
  unfold g; rw [gto_coulomb h,eds]
  --> ⊢ (2 * π / (a + b) * hermiteSum a A ![0, 0, 0] b B ![0, 0, 0] fun t => hermiteCoulomb 0 (a + b) t (productCentre a A b B - C)) = 2 * π / (a + b) * (rexp (-(a * b / (a + b)) * (A.ofLp 0 - B.ofLp 0) ^ 2) * rexp (-(a * b / (a + b)) * (A.ofLp 1 - B.ofLp 1) ^ 2) * rexp (-(a * b / (a + b)) * (A.ofLp 2 - B.ofLp 2) ^ 2)) * boys 0 (bx a b A B C)
  simp [hermiteSum,qm_product,x0,x1,x2,x3,hermiteCoulomb_zero,bx,ds]; ring
set_option maxHeartbeats 2000000 in
lemma iR (ha:0<a) (hb:0<b) : ∫ x,‖x-C‖*(g a A x*g b B x)=2*π/(a+b)^2*exp (-(a*b/(a+b))*ds A B)*((bx a b A B C+1/2)*boys 0 (bx a b A B C)+exp (-bx a b A B C)/2) := by
  have h:=add_pos ha hb
  --> h : 0 < a + b
  have e (x:Space): ‖x-C‖*(g a A x*g b B x)=∑ i:Fin 7,![ds A C,2*(A 0-C 0),2*(A 1-C 1),2*(A 2-C 2),1,1,1] i*(1/‖x-C‖*(gto a A (![![0,0,0],![1,0,0],![0,1,0],![0,0,1],![2,0,0],![0,2,0],![0,0,2]] i) x*gto b B ![0,0,0] x)) := by
    have : ‖x-C‖=ds x C/‖x-C‖ := by
      rw [show ds x C=‖x-C‖^2 by simp [EuclideanSpace.norm_sq_eq,ds,Fin.sum_univ_three],sq,mul_self_div_self]
    conv_lhs => rw [this]
    --> ⊢ ds x C / ‖x - C‖ * (g a A x * g b B x) = …
    simp [Fin.sum_univ_succ,g,gto,Fin.prod_univ_three,ds]; ring
  simp only [e]
  --> ⊢ ∫ (x : Space), ∑ x_1, ![ds A C, 2 * (A.ofLp 0 - C.ofLp 0), 2 * (A.ofLp 1 - C.ofLp 1), 2 * (A.ofLp 2 - C.ofLp 2), 1, 1, 1] x_1 * (1 / ‖x - C‖ * (gto a A (![![0, 0, 0], ![1, 0, 0], ![0, 1, 0], ![0, 0, 1], ![2, 0, 0], ![0, 2, 0], ![0, 0, 2]] x_1) x * gto b B ![0, 0, 0] x)) = …
  rw [integral_finsetSum _ (by intros; fun_prop (disch:=assumption)),eds,eq_sub_of_add_eq' (boys_succ 0 (bx a b A B C)).symm]
  --> ⊢ ∑ i, ∫ (a_1 : Space), … i * (1 / ‖a_1 - C‖ * (gto a A (… i) a_1 * gto b B ![0, 0, 0] a_1)) = 2 * π / (a + b) ^ 2 * (rexp (-(a * b / (a + b)) * (A.ofLp 0 - B.ofLp 0) ^ 2) * rexp (-(a * b / (a + b)) * (A.ofLp 1 - B.ofLp 1) ^ 2) * rexp (-(a * b / (a + b)) * (A.ofLp 2 - B.ofLp 2) ^ 2)) * (… + ((2 * ↑0 + 1) * boys 0 (bx a b A B C) - 2 * bx a b A B C * boys (0 + 1) (bx a b A B C)) / 2)
  simp only [integral_const_mul,gto_coulomb h]
  --> ⊢ ∑ x, … x * (2 * π / (a + b) * hermiteSum a A (… x) b B ![0, 0, 0] fun t => hermiteCoulomb 0 (a + b) t (productCentre a A b B - C)) = …
  simp [Fin.sum_univ_succ,hermiteSum,sum_range_succ,qm_product,x0,x1,x2,x3,hermiteCoulomb_succ_x,hermiteCoulomb_succ_y,hermiteCoulomb_succ_z,hermiteCoulomb_zero,bx,ds]
  have r:=congrArg₂ (·-·) (boys_succ 0 (bx a b A B C)) (boys_succ 1 (bx a b A B C))
  --> r : (2 * ↑0 + 1) * boys 0 (bx a b A B C) - (2 * ↑1 + 1) * boys 1 (bx a b A B C) = 2 * bx a b A B C * boys (0 + 1) (bx a b A B C) + rexp (-bx a b A B C) - (2 * bx a b A B C * boys (1 + 1) (bx a b A B C) + rexp (-bx a b A B C))
  --> ⊢ (long)
  simp [bx,ds] at r
  generalize boys 0 _=b0 at *
  --> b0 : ℝ  ⊢ (long)
  generalize boys 1 _=b1 at *
  --> b1 : ℝ  ⊢ (long)
  generalize boys 2 _=b2 at *
  --> b2 : ℝ
  --> r : b0 - (2 + 1) * b1 = 2 * ((a + b) * (((productCentre a A b B).ofLp 0 - C.ofLp 0) ^ 2 + ((productCentre a A b B).ofLp 1 - C.ofLp 1) ^ 2 + ((productCentre a A b B).ofLp 2 - C.ofLp 2) ^ 2)) * b1 - 2 * ((a + b) * (((productCentre a A b B).ofLp 0 - C.ofLp 0) ^ 2 + ((productCentre a A b B).ofLp 1 - C.ofLp 1) ^ 2 + ((productCentre a A b B).ofLp 2 - C.ofLp 2) ^ 2)) * b2
  --> ⊢ (long)
  rw [eq_add_of_sub_eq r]
  simp only [productCentre]
  field_simp; ring
end My
end
end

-- Module H
section
noncomputable section
namespace My
open QM Numerics Finset Real
def D (s:ℝ) := form₁ (fun _=>s)
def W (C:Space) (f h:Space→ℝ) := ∫ x,1/‖x-C‖*(f x*h x)
variable {s k:ℝ} {C:Space} {f u F:Space→ℝ}
lemma fD (s) : IsForm Trial (D s) := (isL2Form_form₁ (by fun_prop)).toIsForm
lemma fW (C) : IsForm Trial (W C) := isForm_potential (by fun_prop)
lemma De (hf:Trial f) : D s f f=(∫ x,gradSq f x)/2+s*∫ x,f x^2 := by
  rw [D,form₁_self (by fun_prop) hf,integral_const_mul]
lemma Dl (hf:Trial f) : s*∫ x,f x^2≤D s f f := by
  have:0≤∫ x,gradSq f x := integral_nonneg fun x=>by unfold gradSq; /-> x : Space  ⊢ 0 x ≤ ∑ k, pd (unit k) f x ^ 2 -/ positivity
  rw [De hf]; /-> ⊢ s * ∫ (x : Space), f x ^ 2 ≤ (∫ (x : Space), gradSq f x) / 2 + s * ∫ (x : Space), f x ^ 2 -/ linarith
lemma Dp (h:0<s) (hf:Trial f) : 0≤D s f f := le_trans (by positivity) (Dl hf)
lemma few (h:0<k) (e:k^2/2=s) (C) (n:ℕ) : IndexLE Trial (fun f=>D s f f-k*(n+1)*W C f f) (hydrogenShells n).card := by
  have : FewBelow Test (form₁ fun x=> -(k*(n+1))/‖x-C‖) (-s) (hydrogenShells n).card := by
    refine IndexLE.of_conditions (isL2Form_form₁ (v:=fun _=>0) (by fun_prop)).test.toIsSubspace (hydrogenShells n) (fun q f=>∫ x,sturmian k q (x-C)/‖x-C‖*f x) (fun q hq=>linearOn_overlap fun f hf=>?_) le_rfl fun f hf z=>?_
    --> q : ℕ × ℤ × ℕ;  hq : q ∈ hydrogenShells n;  f : Space → ℝ;  hf : Test f
    --> ⊢ Integrable (fun x => sturmian k q (x - C) / ‖x - C‖ * f x) volume
    · have:=trial_sturmian h hq
      --> this : Trial (sturmian k q)
      have t:Trial fun x=>sturmian k q (x-C) := this.comp (by fun_prop)
      have t2:=hf.trial
      --> t2 : Trial f
      have r (v:Space→ℝ) (hv:Trial v): Integrable fun x=>1/‖x-C‖*(v x*f x) := by fun_prop
      exact (r _ t).congr (.of_forall fun x=>by ring)
    --> f : Space → ℝ;  hf : Test f
    --> z : ∀ a ∈ hydrogenShells n, ∫ (x : Space), sturmian k a (x - C) / ‖x - C‖ * f x = 0
    --> ⊢ 0 ≤ form₁ (fun x => -(k * (↑n + 1)) / ‖x - C‖) f f - -s * ∫ (x : Space), f x ^ 2
    · have:=sturmian_shells h C n hf
      --> this : (-(k ^ 2 / 2) * ∫ (x : Space), f x ^ 2) - ∑ q ∈ hydrogenShells n, k * (↑n - ↑q.1 - ↑q.2.2) * (∫ (x : Space), sturmian k q (x - C) / ‖x - C‖ * f x) ^ 2 ≤ form₁ (fun x => -(k * (↑n + 1)) / ‖x - C‖) f f
      rw [sum_eq_zero (fun q hq=>by simp [z q hq]),e] at this
      --> this : (-s * ∫ (x : Space), f x ^ 2) - 0 ≤ form₁ (fun x => -(k * (↑n + 1)) / ‖x - C‖) f f
      linarith
  refine (fewBelow_trial (by fun_prop) this).mono fun f hf=>⟨hf,fun p=>?_⟩
  --> f : Space → ℝ;  hf : Trial f
  --> p : 0 ≤ form₁ (fun x => -(k * (↑n + 1)) / ‖x - C‖) f f - -s * ∫ (x : Space), f x ^ 2
  --> ⊢ 0 ≤ D s f f - k * (↑n + 1) * W C f f
  rw [form₁_self (by fun_prop) hf] at p
  --> p : 0 ≤ ((∫ (x : Space), gradSq f x) / 2 + ∫ (x : Space), -(k * (↑n + 1)) / ‖x - C‖ * f x ^ 2) - -s * ∫ (x : Space), f x ^ 2
  have:∫ x,-(k*(n+1))/‖x-C‖*f x^2= -(k*(n+1))*W C f f := by
    rw [W,←integral_const_mul]; congr 1; ext x; /-> x : Space  ⊢ -(k * (↑n + 1)) / ‖x - C‖ * f x ^ 2 = -(k * (↑n + 1)) * (1 / ‖x - C‖ * (f x * f x)) -/ ring
  rw [De hf]; /-> ⊢ 0 ≤ ((∫ (x : Space), gradSq f x) / 2 + s * ∫ (x : Space), f x ^ 2) - k * (↑n + 1) * W C f f -/ linarith
lemma cs {x e y d:ℝ} (h:x^2≤e*y) (he:0≤e) (hk:0<k) (l:k*y≤d) : |x|≤√(e/k)*√d := by
  rw [←sqrt_mul (by positivity)]; apply abs_le_sqrt
  --> ⊢ x ^ 2 ≤ e / k * d
  calc _≤e*y:=h
    _=e/k*(k*y):=by field_simp
    _≤_:=by gcongr
lemma fit (h:0<k) (e:k^2/2=s) (hf:Trial f) (hu:Trial u) (hF:Trial F) :
   |(∫ x,F x*f x)-W C u f|≤√(((∫ x,‖x-C‖*(F x*F x))-2*(∫ x,F x*u x)+W C u u)/k)*√(D s f f) := by
  have p (f) : 0≤W C f f := integral_nonneg fun x=>mul_nonneg (by positivity) (mul_self_nonneg _)
  have t:Trial fun x=>‖x-C‖*F x-u x := by fun_prop
  have l:=few h e C 0
  --> l : IndexLE Trial (fun f => D s f f - k * (↑0 + 1) * W C f f) #(hydrogenShells 0)
  rw [show (hydrogenShells 0).card=0 by decide,indexLE_zero] at l
  --> l : ∀ (f : Space → ℝ), Trial f → 0 ≤ D s f f - k * (↑0 + 1) * W C f f
  have c:=cs ((fW C).sq_le (fun f _=>p f) t hf) (p _) h (d:=D s f f) (by simpa using l f hf)
  --> c : |W C (fun x => ‖x - C‖ * F x - u x) f| ≤ √((W C (fun x => ‖x - C‖ * F x - u x) fun x => ‖x - C‖ * F x - u x) / k) * √(D s f f)
  have r (v) (hv:Trial v) : W C (fun x=>‖x-C‖*F x-u x) v=(∫ x,F x*v x)-W C u v := by
    unfold W; rw [←integral_sub (by fun_prop) (by fun_prop)]
    --> ⊢ ∫ (x : Space), 1 / ‖x - C‖ * ((fun x => ‖x - C‖ * F x - u x) x * v x) = ∫ (a : Space), F a * v a - 1 / ‖a - C‖ * (u a * v a)
    apply integral_congr_ae
    --> ⊢ (fun a => 1 / ‖a - C‖ * ((fun x => ‖x - C‖ * F x - u x) a * v a)) =ᵐ[volume] fun a => …
    filter_upwards [volume.ae_ne C] with x hx
    --> x : Space;  hx : x ≠ C
    --> ⊢ 1 / ‖x - C‖ * ((‖x - C‖ * F x - u x) * v x) = F x * v x - 1 / ‖x - C‖ * (u x * v x)
    have:‖x-C‖≠0 := by simpa [sub_eq_zero]
    field_simp
  have q:∫ x,F x*(‖x-C‖*F x-u x)=(∫ x,‖x-C‖*(F x*F x))-∫ x,F x*u x := by
    rw [←integral_sub (by fun_prop) (by fun_prop)]; congr 1; ext x; /-> x : Space  ⊢ F x * (‖x - C‖ * F x - u x) = ‖x - C‖ * (F x * F x) - F x * u x -/ ring
  rw [r _ hf,r _ t,(fW C).symm _ _ hu t,r _ hu,q] at c
  --> c : |(∫ (x : Space), F x * f x) - W C u f| ≤ √((((∫ (x : Space), ‖x - C‖ * (F x * F x)) - ∫ (x : Space), F x * u x) - ((∫ (x : Space), F x * u x) - W C u u)) / k) * √(D s f f)
  convert c using 4; /-> ⊢ … + W C u u = ((∫ (x : Space), ‖x - C‖ * (F x * F x)) - ∫ (x : Space), F x * u x) - ((∫ (x : Space), F x * u x) - W C u u) -/ ring
lemma tri (n) (t u:ℕ→ℕ→ℝ) (h:∀ i<n,∀ j<n,t i j+t j i=2*u i j) : ∑ i∈range n,∑ j∈range n,t i j=∑ i∈range n,(u i i+2*∑ j∈range i,u i j) := by
  induction n with
  --> h : ∀ i < 0, ∀ j < 0, t i j + t j i = 2 * u i j
  --> ⊢ ∑ i ∈ range 0, ∑ j ∈ range 0, t i j = ∑ i ∈ range 0, (u i i + 2 * ∑ j ∈ range i, u i j)
  | zero=>simp
  | succ n ih=>
    --> ih : (∀ i < n, ∀ j < n, t i j + t j i = 2 * u i j) → ∑ i ∈ range n, ∑ j ∈ range n, t i j = ∑ i ∈ range n, (u i i + 2 * ∑ j ∈ range i, u i j)
    --> h : ∀ i < n + 1, ∀ j < n + 1, t i j + t j i = 2 * u i j
    --> ⊢ ∑ i ∈ range (n + 1), ∑ j ∈ range (n + 1), t i j = ∑ i ∈ range (n + 1), (u i i + 2 * ∑ j ∈ range i, u i j)
    rw [sum_range_succ (fun i=>u i i+_),←ih fun i _ j _=>h i (by omega) j (by omega),mul_sum,←sum_congr rfl fun j (hj:j∈range n)=>h n (by omega) j (by simp at hj; /-> j : ℕ;  hj : j < n  ⊢ j < n + 1 -/ omega)]
    --> ⊢ … = ∑ i ∈ range n, ∑ j ∈ range n, t i j + (u n n + ∑ j ∈ range n, (t n j + t j n))
    simp only [sum_range_succ,sum_add_distrib]; /-> ⊢ ∑ x ∈ range n, ∑ j ∈ range n, t x j + ∑ j ∈ range n, t n j + (∑ x ∈ range n, t x n + t n n) = ∑ x ∈ range n, ∑ j ∈ range n, t x j + (u n n + (∑ j ∈ range n, t n j + ∑ x ∈ range n, t x n)) -/ linarith [h n (by omega) n (by omega)]
lemma wsum {v:Space→ℝ} {u w:ℕ→Space→ℝ} (hv:Weight v) (hu:∀ i,Trial (u i)) (hw:∀ i,Trial (w i)) (n m) (c d:ℕ→ℝ) :
  ∫ x,v x*((∑ i∈range n,c i*u i x)*∑ j∈range m,d j*w j x)=∑ i∈range n,∑ j∈range m,c i*(∫ x,v x*(u i x*w j x))*d j := by
  have:=integral_sum_mul_sum (μ:=volume) (u:=fun i x=>v x*u i x) (w:=w) (range n) (range m) c d (by intros; simp only [mul_assoc]; /-> a✝¹ : i✝ ∈ range n;  a✝ : j✝ ∈ range m  ⊢ Integrable (fun x => v x * (u i✝ x * w j✝ x)) volume -/ fun_prop)
  --> this : ∫ (x : Space), (∑ i ∈ range n, c i * (v x * u i x)) * ∑ j ∈ range m, d j * w j x = ∑ i ∈ range n, ∑ j ∈ range m, (c i * ∫ (x : Space), v x * u i x * w j x) * d j
  simpa only [mul_left_comm (c _) (v _),←mul_sum,mul_assoc (v _)] using this
lemma temp {Q:(Space→ℝ)→(Space→ℝ)→ℝ} {d:(Space→ℝ)→ℝ} {e:ℝ} (hQ:IsForm Trial Q) (hk:0<k) (I:IndexLE Trial (fun f=>Q f f-k*d f) 1) (hu:Trial u) (p:∀ f,Trial f→0≤d f) (r:∀ f,Trial f→|Q u f|≤e*√(d f)) (h1:Q u u<k*d u) (h2:e^2≤k*Q u u) (hf:Trial f) : 0≤Q f f := by
  obtain ⟨l,I⟩:=I
  --> l : (Space → ℝ) →ₗ[ℝ] Fin 1 → ℝ
  --> I : ∀ (f : Space → ℝ), Trial f → l f = 0 → 0 ≤ (fun f => Q f f - k * d f) f
  have z:l u 0≠0 := fun z=>by
    --> z : l u 0 = 0  ⊢ False
    have:=I u hu (by ext i; fin_cases i; /-> ⊢ l u ((fun i => i) ⟨0, ⋯⟩) = 0 ((fun i => i) ⟨0, ⋯⟩) -/ exact z)
    --> this : 0 ≤ (fun f => Q f f - k * d f) u
    linarith
  obtain ⟨t,v,hv,z,rfl⟩:∃ (t:ℝ) (v:Space→ℝ),Trial v∧l v=0∧f=t•u+v := by
    refine ⟨l f 0/l u 0,(-(l f 0/l u 0))•u+f,hQ.closed _ _ _ hu hf,?_,by simp⟩
    --> ⊢ l (-(l f 0 / l u 0) • u + f) = 0
    ext i; fin_cases i; /-> ⊢ l (-(l f 0 / l u 0) • u + f) ((fun i => i) ⟨0, ⋯⟩) = 0 ((fun i => i) ⟨0, ⋯⟩) -/ simp [z]
  --> ⊢ 0 ≤ Q (t • u + v) (t • u + v)
  rw [hQ.linear _ hf _ _ _ hu hv,hQ.symm _ _ hf hu,hQ.symm _ _ hf hv,hQ.linear _ hu _ _ _ hu hv,hQ.linear _ hv _ _ _ hu hv,hQ.symm _ _ hv hu]
  --> ⊢ 0 ≤ t * (t * Q u u + Q u v) + (t * Q u v + Q v v)
  have a:=mul_nonneg hk.le (I v hv z)
  --> a : 0 ≤ k * (fun f => Q f f - k * d f) v
  have b:=mul_le_mul_of_nonneg_left (r v hv) (abs_nonneg t)
  --> b : |t| * |Q u v| ≤ |t| * (e * √(d v))
  rw [←abs_mul] at b
  --> b : |t * Q u v| ≤ |t| * (e * √(d v))
  have b:=mul_le_mul_of_nonneg_left (abs_le.1 b).1 hk.le
  --> b : k * -(|t| * (e * √(d v))) ≤ k * (t * Q u v)
  have c:=sq_nonneg (|t| * e-k*√(d v))
  --> c : 0 ≤ (|t| * e - k * √(d v)) ^ 2
  simp only [sub_sq,mul_pow,sq_abs,sq_sqrt (p v hv)] at c
  --> c : 0 ≤ t ^ 2 * e ^ 2 - 2 * (|t| * e) * (k * √(d v)) + k ^ 2 * d v
  apply nonneg_of_mul_nonneg_right _ hk
  --> ⊢ 0 ≤ k * (t * (t * Q u u + Q u v) + (t * Q u v + Q v v))
  nlinarith [mul_le_mul_of_nonneg_left h2 (sq_nonneg t)]
lemma i1 (f:Space→ℝ) : ∫ x:Config 1,f (x 0)=∫ x,f x := (volume_preserving_funUnique (Fin 1) Space).integral_comp' f
lemma en (L) (hf:Differentiable ℝ f) : (molecule 1 1 L).energy (fun x=>f (x 0))=∫ x,(gradSq f x/2+(nuclearRepulsion L-(L.map fun n=>n.1/‖x-n.2‖).sum)*f x^2) := by
  rw [←i1,Particles.energy]; congr 1; ext x
  --> x : Fin 1 → Space
  --> ⊢ kinetic (molecule 1 1 L).mass (fun x => f (x 0)) x + (molecule 1 1 L).potential x * f (x 0) ^ 2 = gradSq f (x 0) / 2 + (nuclearRepulsion L - (List.map (fun n => n.1 / ‖x 0 - n.2‖) L).sum) * f (x 0) ^ 2
  have e (k):=pd_particle (x:=x) 0 0 k (hf _)
  --> e : ∀ (k : Fin 3), pd (unitOf 0 k) (fun y => f (y 0)) x = if 0 = 0 then pd (unit k) f (x 0) else 0
  have z:Iio (0:Fin 1)=∅ := by decide
  simp [kinetic_eq,molecule,coulomb,gradSqOf,gradSq,e,z,neg_add_eq_sub]
end My
end
end

-- Module N
section
noncomputable section
namespace My
open QM Numerics Finset Real
def P (i:ℕ):Space := !₂[px i 0,px i 1,px i 2]
def Nu (i:ℕ):Space := !₂[nu i 0,nu i 1,nu i 2]
lemma ap (i) : 0<al i := by unfold al; /-> ⊢ 0 < if 0 < ald i then ald i else 1 -/ split_ifs <;> simp_all
lemma app (i j) : 0<al i+al j := add_pos (ap i) (ap j)
def X (c:ℕ→ℝ) (e:ℕ) (x:Space) := ∑ i∈range (sz e),c (st e+i)*g (al (st e+i)) (P (st e+i)) x
def K (e:ℕ) (x:Space) := ∑ i∈range (sz e),co 5 (st e+i)*kg sh (al (st e+i)) (P (st e+i)) x
abbrev U (e) := X (co 5) e
@[fun_prop] lemma tg' (i A) : Trial (g (al i) A) := tg (ap i)
@[fun_prop] lemma tk' (i A) : Trial (kg sh (al i) A) := tk (ap i)
@[fun_prop] lemma tX (c e) : Trial (X c e) := by unfold X; /-> ⊢ Trial fun x => ∑ i ∈ range (sz e), c (st e + i) * g (al (st e + i)) (P (st e + i)) x -/ fun_prop
@[fun_prop] lemma tK (e) : Trial (K e) := by unfold K; /-> ⊢ Trial fun x => ∑ i ∈ range (sz e), co 5 (st e + i) * kg sh (al (st e + i)) (P (st e + i)) x -/ fun_prop
lemma dqe (i j) : ds (P i) (P j)=dq i j := rfl
lemma xqe (c i j) : bx (al i) (al j) (P i) (P j) (Nu c)=xq c i j := by
  have:=app i j
  --> this : 0 < al i + al j
  simp [bx,ds,productCentre,P,Nu,xq,rx]; field_simp; /-> ⊢ (al i * px i 0 + al j * px j 0 - (al i + al j) * nu c 0) ^ 2 + (al i * px i 1 + al j * px j 1 - (al i + al j) * nu c 1) ^ 2 + (al i * px i 2 + al j * px j 2 - (al i + al j) * nu c 2) ^ 2 = (al i * (px i 0 - nu c 0) + al j * (px j 0 - nu c 0)) ^ 2 + (al i * (px i 1 - nu c 1) + al j * (px j 1 - nu c 1)) ^ 2 + (al i * (px i 2 - nu c 2) + al j * (px j 2 - nu c 2)) ^ 2 -/ ring
lemma dqs (i j) : dq j i=dq i j := by unfold dq; /-> ⊢ (px j 0 - px i 0) ^ 2 + (px j 1 - px i 1) ^ 2 + (px j 2 - px i 2) ^ 2 = (px i 0 - px j 0) ^ 2 + (px i 1 - px j 1) ^ 2 + (px i 2 - px j 2) ^ 2 -/ ring
lemma xqs (c i j) : xq c j i=xq c i j := by unfold xq; /-> ⊢ ((rx c j 0 + rx c i 0) ^ 2 + (rx c j 1 + rx c i 1) ^ 2 + (rx c j 2 + rx c i 2) ^ 2) / (al j + al i) = ((rx c i 0 + rx c j 0) ^ 2 + (rx c i 1 + rx c j 1) ^ 2 + (rx c i 2 + rx c j 2) ^ 2) / (al i + al j) -/ ring
lemma wqs (c i j) : wq c j i=wq c i j := by simp only [wq,dqs i j,xqs c i j,add_comm (al j),mul_comm (al j)]
lemma wme (c e f) : W (Nu c) (U e) (U f)=wm c e f := by
  simp only [W,U,X]; rw [wsum (by fun_prop) (fun _=>tg' _ _) (fun _=>tg' _ _)]
  --> ⊢ ∑ i ∈ range (sz e), ∑ j ∈ range (sz f), (co 5 (st e + i) * ∫ (x : Space), 1 / ‖x - Nu c‖ * (g (al (st e + i)) (P (st e + i)) x * g (al (st f + j)) (P (st f + j)) x)) * co 5 (st f + j) = wm c e f
  simp only [iW (app _ _),dqe,xqe,wm,wq,bz_eq,Nat.cast_ofNat]
lemma sX (c d e f) : ∫ x,X c e x*X d f x=∑ i∈range (sz e),∑ j∈range (sz f),c (st e+i)*gs (al (st e+i)) (al (st f+j)) (dq (st e+i) (st f+j))*d (st f+j) := by
  unfold X; rw [integral_sum_mul_sum _ _ _ _ (by intros; fun_prop)]; /-> ⊢ ∑ i ∈ range (sz e), ∑ j ∈ range (sz f), (c (st e + i) * ∫ (x : Space), g (al (st e + i)) (P (st e + i)) x * g (al (st f + j)) (P (st f + j)) x) * d (st f + j) = … -/ simp only [iSS (app _ _),dqe]
lemma kX (d e f) : ∫ x,K e x*X d f x=∑ i∈range (sz e),∑ j∈range (sz f),co 5 (st e+i)*(gs (al (st e+i)) (al (st f+j)) (dq (st e+i) (st f+j))*(gk (al (st e+i)) (al (st f+j)) (dq (st e+i) (st f+j))+sh))*d (st f+j) := by
  unfold X K; rw [integral_sum_mul_sum _ _ _ _ (by intros; fun_prop)]; /-> ⊢ ∑ i ∈ range (sz e), ∑ j ∈ range (sz f), (co 5 (st e + i) * ∫ (x : Space), kg sh (al (st e + i)) (P (st e + i)) x * g (al (st f + j)) (P (st f + j)) x) * d (st f + j) = … -/ simp only [iKS (ap _) (ap _),dqe]
variable {f:Space→ℝ}
lemma DK (e) (hf:Trial f) : D sh (U e) f=∫ x,K e x*f x := by
  have r (i) : D sh (g (al i) (P i)) f=∫ x,kg sh (al i) (P i) x*f x :=
    green₁ [] (by fun_prop) (tg' _ _) hf (by fun_prop) (fun x _=>(show ContDiff ℝ (⊤:ℕ∞) (g (al i) (P i)) by unfold g; fun_prop).contDiffAt.of_le (by norm_cast)) fun _ _=>rfl
  simp only [K,sum_mul,mul_assoc]
  --> ⊢ D sh (U e) f = ∫ (x : Space), ∑ x_1 ∈ range (sz e), co 5 (st e + x_1) * (kg sh (al (st e + x_1)) (P (st e + x_1)) x * f x)
  rw [integral_finsetSum _ (by intros; /-> a✝ : i✝ ∈ range (sz e)  ⊢ Integrable (fun x => co 5 (st e + i✝) * (kg sh (al (st e + i✝)) (P (st e + i✝)) x * f x)) volume -/ fun_prop)]
  --> ⊢ D sh (U e) f = ∑ i ∈ range (sz e), ∫ (a : Space), co 5 (st e + i) * (kg sh (al (st e + i)) (P (st e + i)) a * f a)
  simp only [integral_const_mul,←r]
  --> ⊢ D sh (U e) f = ∑ x ∈ range (sz e), co 5 (st e + x) * D sh (g (al (st e + x)) (P (st e + x))) f
  unfold U X D
  --> ⊢ form₁ (fun x => sh) (fun x => ∑ i ∈ range (sz e), co 5 (st e + i) * g (al (st e + i)) (P (st e + i)) x) f = ∑ x ∈ range (sz e), co 5 (st e + x) * form₁ (fun x => sh) (g (al (st e + x)) (P (st e + x))) f
  rw [form₁_sum]
  --> ⊢ Weight fun x => sh
  all_goals first | (intros; fun_prop) | simp only [form₁_const_mul]
lemma dme (e f) : D sh (U e) (U f)=dm e f := by rw [DK e (tX _ _),kX]; /-> ⊢ ∑ i ∈ range (sz e), ∑ j ∈ range (sz f), co 5 (st e + i) * (gs (al (st e + i)) (al (st f + j)) (dq (st e + i) (st f + j)) * (gk (al (st e + i)) (al (st f + j)) (dq (st e + i) (st f + j)) + sh)) * co 5 (st f + j) = dm e f -/ rfl
lemma ere (e c) : er e c=max |W (Nu c) (U e) (U e)-wv e c| ((∫ x,‖x-Nu c‖*(X (co c) e x*X (co c) e x))-2*(∫ x,X (co c) e x*X (co 5) e x)+W (Nu c) (U e) (U e)) := by
  rw [wme,sX]; simp only [X,er,wm]
  rw [wsum (by fun_prop) (fun _=>tg' _ _) (fun _=>tg' _ _)]
  symm; congr 1
  --> ⊢ |∑ i ∈ range (sz e), ∑ j ∈ range (sz e), co 5 (st e + i) * wq c (st e + i) (st e + j) * co 5 (st e + j) - wv e c| = |∑ x ∈ range (sz e), (co 5 (st e + x) * wq c (st e + x) (st e + x) * co 5 (st e + x) + 2 * ∑ x_1 ∈ range x, (co 5 (st e + x) * if x_1 < x then wq c (st e + x) (st e + x_1) else 0) * co 5 (st e + x_1)) - wv e c|
  · rw [tri _ _ (fun i j=>co 5 (st e+i)*wq c (st e+i) (st e+j)*co 5 (st e+j)) (fun i _ j _=>by rw [wqs c (st e+i) (st e+j)]; /-> i : ℕ;  x✝¹ : i < sz e;  j : ℕ;  x✝ : j < sz e  ⊢ … + co 5 (st e + j) * wq c (st e + i) (st e + j) * co 5 (st e + i) = 2 * (co 5 (st e + i) * wq c (st e + i) (st e + j) * co 5 (st e + j)) -/ ring)]
    --> ⊢ |∑ i ∈ range (sz e), (co 5 (st e + i) * wq c (st e + i) (st e + i) * co 5 (st e + i) + 2 * ∑ j ∈ range i, …) - wv e c| = …
    congr 3; ext i; congr 2
    --> i : ℕ
    --> ⊢ … = ∑ x ∈ range i, (co 5 (st e + i) * if x < i then wq c (st e + i) (st e + x) else 0) * co 5 (st e + x)
    exact sum_congr rfl fun j hj=>by rw [if_pos (mem_range.1 hj)]
  · conv_lhs => simp only [mul_sum,←sum_sub_distrib,←sum_add_distrib,iR (ap _) (ap _),dqe,xqe]
    rw [tri _ _ (fun i j=>eq1 c (st e+i) (st e+j) (wq c (st e+i) (st e+j)))]
    --> ⊢ ∑ i ∈ range (sz e), (eq1 c (st e + i) (st e + i) (wq c (st e + i) (st e + i)) + 2 * ∑ j ∈ range i, eq1 c (st e + i) (st e + j) (wq c (st e + i) (st e + j))) = ∑ x ∈ range (sz e), (eq1 c (st e + x) (st e + x) (wq c (st e + x) (st e + x)) + 2 * ∑ x_1 ∈ range x, eq1 c (st e + x) (st e + x_1) (if x_1 < x then wq c (st e + x) (st e + x_1) else 0))
    · congr 1; ext i; congr 2
      --> i : ℕ
      --> ⊢ … = ∑ x ∈ range i, eq1 c (st e + i) (st e + x) (if x < i then wq c (st e + i) (st e + x) else 0)
      exact sum_congr rfl fun j hj=>by rw [if_pos (mem_range.1 hj)]
    intro i _ j _
    --> i : ℕ;  a✝¹ : i < sz e;  j : ℕ;  a✝ : j < sz e  ⊢ (long)
    generalize st e+i=p; generalize st e+j=q
    --> p q : ℕ  ⊢ (long)
    simp only [eq1,wq,gs,bz_eq,dqs p q,xqs c p q,add_comm (al q),mul_comm (al q),Nat.cast_one,Nat.cast_ofNat,mul_one_div]
    generalize al p+al q=t
    --> t : ℝ  ⊢ (long)
    ring
lemma er0e (e) : ∫ x,(K e x-X (fc e) e x)^2=er0 e := by
  simp only [show ∀ a b:ℝ,(a-b)^2=a*a-2*(a*b)+b*b by intros; /-> a✝ b✝ : ℝ  ⊢ (a✝ - b✝) ^ 2 = a✝ * a✝ - 2 * (a✝ * b✝) + b✝ * b✝ -/ ring]
  --> ⊢ ∫ (x : Space), K e x * K e x - 2 * (K e x * X (fc e) e x) + X (fc e) e x * X (fc e) e x = er0 e
  rw [integral_add (by fun_prop) (by fun_prop),integral_sub (by fun_prop) (by fun_prop),integral_const_mul,sX,kX]
  --> ⊢ (∫ (a : Space), K e a * K e a) - 2 * ∑ i ∈ range (sz e), ∑ j ∈ range (sz e), co 5 (st e + i) * (gs (al (st e + i)) (al (st e + j)) (dq (st e + i) (st e + j)) * (gk (al (st e + i)) (al (st e + j)) (dq (st e + i) (st e + j)) + sh)) * fc e (st e + j) + ∑ i ∈ range (sz e), ∑ j ∈ range (sz e), fc e (st e + i) * gs (al (st e + i)) (al (st e + j)) (dq (st e + i) (st e + j)) * fc e (st e + j) = er0 e
  unfold K; rw [integral_sum_mul_sum _ _ _ _ (by intros; /-> a✝¹ : i✝ ∈ range (sz e);  a✝ : j✝ ∈ range (sz e)  ⊢ Integrable (fun x => kg sh (al (st e + i✝)) (P (st e + i✝)) x * kg sh (al (st e + j✝)) (P (st e + j✝)) x) volume -/ fun_prop)]
  --> ⊢ ∑ i ∈ range (sz e), ∑ j ∈ range (sz e), (co 5 (st e + i) * ∫ (x : Space), kg sh (al (st e + i)) (P (st e + i)) x * kg sh (al (st e + j)) (P (st e + j)) x) * co 5 (st e + j) - … + … = er0 e
  simp only [mul_sum,←sum_sub_distrib,←sum_add_distrib,iKK (ap _) (ap _),dqe]
  refine tri _ _ (fun i j=>eq0 (st e+i) (st e+j) (sh*co 5 (st e+i)-fc e (st e+i)) (sh*co 5 (st e+j)-fc e (st e+j))) fun i _ j _=>?_
  --> i : ℕ;  x✝¹ : i < sz e;  j : ℕ;  x✝ : j < sz e  ⊢ (long)
  generalize st e+i=p; generalize st e+j=q
  --> p q : ℕ  ⊢ (long)
  simp only [eq0,gs,gk,gkk,dqs p q,add_comm (al q),mul_comm (al q)]
  generalize al p+al q=t
  --> t : ℝ  ⊢ (long)
  ring
lemma kp (h:0<sh) : 0<ka := by unfold ka; /-> ⊢ 0 < √(2 * sh) -/ positivity
lemma ke (h:0<sh) : ka^2/2=sh := by rw [ka,sq_sqrt (by positivity)]; /-> ⊢ 2 * sh / 2 = sh -/ simp
def Q (e:ℕ) (u f:Space→ℝ) := D sh u f-∑ c∈range 5,ch e c*W (Nu c) u f
lemma res (h:0<sh) (e) (hf:Trial f) : |Q e (U e) f|≤eps e*√(D sh f f) := by
  have a:=cs (cauchy_schwarz (μ:=volume) (f:=fun x=>K e x-X (fc e) e x) (g:=f) (Decays₂.memLp (by fun_prop)) (Decays₂.memLp (by fun_prop))) (by positivity) h (Dl hf)
  --> a : |∫ (x : Space), (K e x - X (fc e) e x) * f x| ≤ √((∫ (x : Space), (K e x - X (fc e) e x) ^ 2) / sh) * √(D sh f f)
  rw [er0e] at a
  --> a : |∫ (x : Space), (K e x - X (fc e) e x) * f x| ≤ √(er0 e / sh) * √(D sh f f)
  have x (x) : X (fc e) e x*f x=∑ c∈range 5,ch e c*(X (co c) e x*f x) := by
    simp only [X,fc,sum_mul,mul_sum,mul_assoc]; /-> ⊢ ∑ x_1 ∈ range (sz e), ∑ x_2 ∈ range 5, ch e x_2 * (co x_2 (st e + x_1) * (g (al (st e + x_1)) (P (st e + x_1)) x * f x)) = ∑ x_1 ∈ range 5, ∑ i ∈ range (sz e), ch e x_1 * (co x_1 (st e + i) * (g (al (st e + i)) (P (st e + i)) x * f x)) -/ exact sum_comm
  have q:Q e (U e) f=(∫ x,(K e x-X (fc e) e x)*f x)+∑ c∈range 5,ch e c*((∫ x,X (co c) e x*f x)-W (Nu c) (U e) f) := by
    simp only [sub_mul]; rw [integral_sub (by fun_prop) (by fun_prop)]
    --> ⊢ Q e (U e) f = ((∫ (a : Space), K e a * f a) - ∫ (a : Space), X (fc e) e a * f a) + …
    simp only [x]; rw [integral_finsetSum _ (by intros; /-> a✝ : i✝ ∈ range 5  ⊢ Integrable (fun a => ch e i✝ * (X (co i✝) e a * f a)) volume -/ fun_prop)]
    --> ⊢ Q e (U e) f = ((∫ (a : Space), K e a * f a) - ∑ i ∈ range 5, ∫ (a : Space), ch e i * (X (co i) e a * f a)) + …
    simp only [Q,DK e hf,integral_const_mul,mul_sub,sum_sub_distrib]; /-> ⊢ (∫ (x : Space), K e x * f x) - ∑ c ∈ range 5, ch e c * W (Nu c) (U e) f = ((∫ (a : Space), K e a * f a) - ∑ x ∈ range 5, ch e x * ∫ (a : Space), X (co x) e a * f a) + ((∑ x ∈ range 5, ch e x * ∫ (x_1 : Space), X (co x) e x_1 * f x_1) - ∑ x ∈ range 5, ch e x * W (Nu x) (U e) f) -/ ring
  rw [q,eps,add_mul,sum_mul]
  --> ⊢ |(∫ (x : Space), (K e x - X (fc e) e x) * f x) + ∑ c ∈ range 5, ch e c * ((∫ (x : Space), X (co c) e x * f x) - W (Nu c) (U e) f)| ≤ √(er0 e / sh) * √(D sh f f) + ∑ i ∈ range 5, |ch e i| * √(er e i / ka) * √(D sh f f)
  refine (abs_add_le _ _).trans (add_le_add a ((abs_sum_le_sum_abs _ _).trans (sum_le_sum fun c _=>?_)))
  --> c : ℕ;  x✝ : c ∈ range 5
  --> ⊢ |ch e c * ((∫ (x : Space), X (co c) e x * f x) - W (Nu c) (U e) f)| ≤ |ch e c| * √(er e c / ka) * √(D sh f f)
  rw [abs_mul,mul_assoc]
  --> ⊢ |ch e c| * |(∫ (x : Space), X (co c) e x * f x) - W (Nu c) (U e) f| ≤ |ch e c| * (√(er e c / ka) * √(D sh f f))
  refine mul_le_mul_of_nonneg_left ((fit (kp h) (ke h) hf (tX _ _) (tX _ _)).trans ?_) (abs_nonneg _)
  --> ⊢ √((((∫ (x : Space), ‖x - Nu c‖ * (X (co c) e x * X (co c) e x)) - 2 * ∫ (x : Space), X (co c) e x * X (co 5) e x) + W (Nu c) (X (co 5) e) (X (co 5) e)) / ka) * √(D sh f f) ≤ √(er e c / ka) * √(D sh f f)
  have:=kp h
  --> this : 0 < ka
  gcongr; rw [ere]; /-> ⊢ … + W (Nu c) (X (co 5) e) (X (co 5) e) ≤ max |W (Nu c) (U e) (U e) - wv e c| (((∫ (x : Space), ‖x - Nu c‖ * (X (co c) e x * X (co c) e x)) - 2 * ∫ (x : Space), X (co c) e x * X (co 5) e x) + W (Nu c) (U e) (U e)) -/ exact le_max_right _ _
lemma wer (h:0<sh) : |∑ c∈range 5,(W (Nu c) (U 70) (U 70)-wv 70 c)|≤∑ c∈range 5,er 70 c :=
  (abs_sum_le_sum_abs _ _).trans (sum_le_sum fun c _=>by rw [ere]; /-> ⊢ |W (Nu c) (U 70) (U 70) - wv 70 c| ≤ max |W (Nu c) (U 70) (U 70) - wv 70 c| (((∫ (x : Space), ‖x - Nu c‖ * (X (co c) 70 x * X (co c) 70 x)) - 2 * ∫ (x : Space), X (co c) 70 x * X (co 5) 70 x) + W (Nu c) (U 70) (U 70)) -/ exact le_max_left _ _)
end My
end
end

-- Module M
def M.Facts : Prop :=
  ((0 : ℝ) < Numerics.«sh») ∧
  ((0 : ℝ) < (Numerics.«par» (2 : ℕ))) ∧
  (∀ «e» : ℕ, «e» < (70 : ℕ) → (((0 : ℝ) < (Numerics.«ch» «e» («e» / (14 : ℕ)))) ∧ (∀ «c» : ℕ, «c» < (5 : ℕ) → ((«c» = («e» / (14 : ℕ))) ∨ ((Numerics.«ch» «e» «c») = (0 : ℝ)))))) ∧
  (∀ «c» : ℕ, «c» < (5 : … (the rest restates the numerics in Lean)
section
noncomputable section
namespace My
open QM Numerics Finset Real
lemma s70 (f:ℕ→ℝ) : ∑ c∈range 5,∑ i∈range 14,f (14*c+i)=∑ e∈range 70,f e := by
  rw [←sum_range_div_mod]; /-> ⊢ ∑ p ∈ range (5 * 14), f (14 * (p / 14) + p % 14) = ∑ e ∈ range 70, f e -/ simp only [Nat.div_add_mod]
lemma Qe (u f) : Q 70 u f=D sh u f-∑ c∈range 5,W (Nu c) u f := by simp [Q,ch]
lemma gap (H:M.Facts) : IndexLE Trial (fun f=>Q 70 f f-ga*D sh f f) 1 := by
  obtain ⟨h,m,z,p1,p2,-⟩:=H
  --> h : 0 < sh;  m : 0 < par 2;  z : ∀ e < 70, 0 < ch e (e / 14) ∧ ∀ c < 5, c = e / 14 ∨ ch e c = 0
  --> p1 : ∀ c < 5, psd 14 fun i j => -(dm (14 * c + i) (14 * c + j) - ka * 4 * wm c (14 * c + i) (14 * c + j)) - if i = j then 1 else 0
  --> p2 : psd 70 fun i j => (if i = j then par 2 else 0) + zv i * zv j - (1 - tq i) * dm i j * (1 - tq j)
  have h:0<sh := by exact_mod_cast h
  have m:0<par 2 := by exact_mod_cast m
  have k:=kp h
  --> k : 0 < ka
  refine IndexLE.of_conditions isSubspace_trial (range 1) (fun _ f=>∑ e∈range 70,zv e*((1-tq e)*D sh (U e) f)) (fun _ _ t f v hf hv=>?_) (by simp) fun f hf o=>?_
  --> x✝¹ : ℕ;  x✝ : x✝¹ ∈ range 1;  t : ℝ;  f v : Space → ℝ;  hf : Trial f;  hv : Trial v
  --> ⊢ (fun f => ∑ e ∈ range 70, zv e * ((1 - tq e) * D sh (U e) f)) (t • f + v) = t * (fun f => ∑ e ∈ range 70, zv e * ((1 - tq e) * D sh (U e) f)) f + (fun f => ∑ e ∈ range 70, zv e * ((1 - tq e) * D sh (U e) f)) v
  · simp only [mul_sum,←sum_add_distrib]
    --> ⊢ ∑ e ∈ range 70, zv e * ((1 - tq e) * D sh (U e) (t • f + v)) = ∑ x ∈ range 70, (t * (zv x * ((1 - tq x) * D sh (U x) f)) + zv x * ((1 - tq x) * D sh (U x) v))
    refine sum_congr rfl fun e _=>?_
    --> x✝¹ : x✝² ∈ range 1;  e : ℕ;  x✝ : e ∈ range 70
    --> ⊢ … = t * (zv e * ((1 - tq e) * D sh (U e) f)) + zv e * ((1 - tq e) * D sh (U e) v)
    rw [(fD sh).linear _ (tX _ _) _ _ _ hf hv]; /-> ⊢ zv e * ((1 - tq e) * (t * D sh (X (co 5) e) f + D sh (X (co 5) e) v)) = … -/ ring
  --> f : Space → ℝ;  hf : Trial f
  --> o : ∀ a ∈ range 1, ∑ e ∈ range 70, zv e * ((1 - tq e) * D sh (U e) f) = 0
  --> ⊢ 0 ≤ Q 70 f f - ga * D sh f f
  let y (e) := (1-tq e)*D sh (U e) f
  have o:∑ e∈range 70,zv e*y e=0 := o 0 (by simp)
  have o':∑ e∈range 70,y e*zv e=0 := by simpa only [mul_comm] using o
  have b:∑ e∈range 70,y e^2≤par 2*D sh f f := by
    have a:=(fD sh).projection (n:=70) (u:=U) (fun _=>Dp h) (fun _ _=>tX _ _) hf (fun e=>(1-tq e)*y e/par 2)
    --> a : (2 * ∑ i ∈ range 70, (1 - tq i) * y i / par 2 * D sh (U i) f - quad 70 (fun i j => D sh (U i) (U j)) fun e => (1 - tq e) * y e / par 2) ≤ D sh f f
    have b:=quad_le p2 y
    --> b : quad 70 (fun i j => (1 - tq i) * dm i j * (1 - tq j)) y ≤ quad 70 (fun i j => (if i = j then par 2 else 0) + zv i * zv j) y
    simp only [Nat.cast_zero,quad_add,quad_diagonal,quad_outer,o,o',←mul_sum] at b
    --> b : quad 70 (fun i j => (1 - tq i) * dm i j * (1 - tq j)) y ≤ par 2 * ∑ i ∈ range 70, y i ^ 2 + 0 * 0
    have e1:∑ e∈range 70,(1-tq e)*y e/par 2*D sh (U e) f=(∑ e∈range 70,y e^2)/par 2 := by
      rw [sum_div]; /-> ⊢ ∑ e ∈ range 70, (1 - tq e) * y e / par 2 * D sh (U e) f = ∑ i ∈ range 70, y i ^ 2 / par 2 -/ exact sum_congr rfl fun _ _=>by simp only [y]; /-> x✝¹ : ℕ;  x✝ : x✝¹ ∈ range 70  ⊢ (1 - tq x✝¹) * ((1 - tq x✝¹) * D sh (U x✝¹) f) / par 2 * D sh (U x✝¹) f = ((1 - tq x✝¹) * D sh (U x✝¹) f) ^ 2 / par 2 -/ ring
    have e2:quad 70 (fun i j=>D sh (U i) (U j)) (fun e=>(1-tq e)*y e/par 2)=quad 70 (fun i j=>(1-tq i)*dm i j*(1-tq j)) y/par 2^2 := by
      simp only [quad,sum_div,dme]; /-> ⊢ ∑ x ∈ range 70, ∑ x_1 ∈ range 70, (1 - tq x) * y x / par 2 * dm x x_1 * ((1 - tq x_1) * y x_1 / par 2) = ∑ x ∈ range 70, ∑ i ∈ range 70, y x * ((1 - tq x) * dm x i * (1 - tq i)) * y i / par 2 ^ 2 -/ exact sum_congr rfl fun _ _=>sum_congr rfl fun _ _=>by ring
    rw [e1,e2] at a
    --> a : 2 * ((∑ e ∈ range 70, y e ^ 2) / par 2) - quad 70 (fun i j => (1 - tq i) * dm i j * (1 - tq j)) y / par 2 ^ 2 ≤ D sh f f
    generalize quad 70 (fun i j=>(1-tq i)*dm i j*(1-tq j)) y=G at a b
    --> G : ℝ;  a : 2 * ((∑ e ∈ range 70, y e ^ 2) / par 2) - G / par 2 ^ 2 ≤ D sh f f
    --> b : G ≤ par 2 * ∑ i ∈ range 70, y i ^ 2 + 0 * 0
    field_simp at a
    --> a : (2 * ∑ x ∈ range 70, y x ^ 2) * par 2 - G ≤ par 2 ^ 2 * D sh f f
    apply le_of_mul_le_mul_left _ m
    --> ⊢ par 2 * ∑ e ∈ range 70, y e ^ 2 ≤ par 2 * (par 2 * D sh f f)
    linarith
  have a (c) (hc:c∈range 5) : ka*4*W (Nu c) f f≤D sh f f+∑ i∈range 14,(fun e=>1.003*y e^2+335*(tq e*eps e)^2*D sh f f) (14*c+i) := by
    have hc':=mem_range.1 hc
    --> hc' : c < 5
    have I:=few k (ke h) (Nu c) 3
    --> I : IndexLE Trial (fun f => D sh f f - ka * (↑3 + 1) * W (Nu c) f f) #(hydrogenShells 3)
    rw [show (hydrogenShells 3).card=14 by decide,show ((3:ℕ):ℝ)+1=4 by norm_num] at I
    --> I : IndexLE Trial (fun f => D sh f f - ka * 4 * W (Nu c) f f) 14
    have F:IsForm Trial fun u f=>D sh u f-ka*4*W (Nu c) u f := (fD sh).sub ((fW _).mul _)
    have a:=F.finite_rank_le I (u:=fun i=>U (14*c+i)) (d:=fun _=>1) (fun _ _=>tX _ _) (by simp) (by simpa only [dme,wme,Nat.cast_ofNat,Nat.cast_one,Nat.cast_zero] using p1 c (by assumption)) f hf
    --> a : 0 ≤ D sh f f - ka * 4 * W (Nu c) f f + ∑ i ∈ range 14, (D sh (U (14 * c + i)) f - ka * 4 * W (Nu c) (U (14 * c + i)) f) ^ 2 / 1
    refine le_trans (b:=D sh f f+∑ i∈range 14,(D sh (U (14*c+i)) f-ka*4*W (Nu c) (U (14*c+i)) f)^2/1) (by linarith) (add_le_add le_rfl (sum_le_sum fun i hi=>?_))
    --> i : ℕ;  hi : i ∈ range 14
    --> ⊢ (D sh (U (14 * c + i)) f - ka * 4 * W (Nu c) (U (14 * c + i)) f) ^ 2 / 1 ≤ …
    have hi:=mem_range.1 hi
    --> hi : i < 14
    have ec:(14*c+i)/14=c := by omega
    have el:14*c+i<70 := by omega
    generalize 14*c+i=e at ec el
    --> e : ℕ;  ec : e / 14 = c;  el : e < 70  ⊢ (D sh (U e) f - ka * 4 * W (Nu c) (U e) f) ^ 2 / 1 ≤ … e
    obtain ⟨z1,z2⟩:=z e (by simpa using el)
    --> z1 : 0 < ch e (e / 14);  z2 : ∀ c < 5, c = e / 14 ∨ ch e c = 0
    simp only [ec,Nat.cast_zero] at z1 z2
    --> z1 : 0 < ch e c;  z2 : ∀ c_1 < 5, c_1 = c ∨ ch e c_1 = 0
    have r:=pow_le_pow_left₀ (abs_nonneg _) (res h e hf) 2
    --> r : |Q e (U e) f| ^ 2 ≤ (eps e * √(D sh f f)) ^ 2
    rw [sq_abs,mul_pow,sq_sqrt (Dp h hf)] at r
    --> r : Q e (U e) f ^ 2 ≤ eps e ^ 2 * D sh f f
    have q:D sh (U e) f-ka*4*W (Nu c) (U e) f=y e+tq e*Q e (U e) f := by
      rw [Q,sum_eq_single_of_mem c hc fun b hb n=>by rw [(z2 b (by simpa using hb)).resolve_left n,zero_mul]]
      --> ⊢ D sh (U e) f - ka * 4 * W (Nu c) (U e) f = y e + tq e * (D sh (U e) f - ch e c * W (Nu c) (U e) f)
      simp only [y,tq,ec]; field_simp; /-> ⊢ (D sh (U e) f - ka * 4 * W (Nu c) (U e) f) * ch e c = D sh (U e) f * (ch e c - ka * 4) + ka * 4 * (D sh (U e) f - W (Nu c) (U e) f * ch e c) -/ ring
    rw [q]; beta_reduce
    --> ⊢ (y e + tq e * Q e (U e) f) ^ 2 / 1 ≤ 1.003 * y e ^ 2 + 335 * (tq e * eps e) ^ 2 * D sh f f
    linarith [mul_le_mul_of_nonneg_left r (sq_nonneg (tq e)),sq_nonneg (y e-334*(tq e*Q e (U e) f)),sq_nonneg (y e)]
  have a:=sum_le_sum a
  --> a : ∑ i ∈ range 5, ka * 4 * W (Nu i) f f ≤ ∑ i ∈ range 5, (D sh f f + ∑ i_1 ∈ range 14, … (14 * i + i_1))
  rw [sum_add_distrib,s70 (fun e=>1.003*y e^2+335*(tq e*eps e)^2*D sh f f)] at a
  --> a : … ≤ ∑ x ∈ range 5, D sh f f + ∑ e ∈ range 70, (1.003 * y e ^ 2 + 335 * (tq e * eps e) ^ 2 * D sh f f)
  simp only [sum_add_distrib,←mul_sum,←sum_mul,sum_const,card_range,nsmul_eq_mul,Nat.cast_ofNat] at a
  --> a : ka * 4 * ∑ i ∈ range 5, W (Nu i) f f ≤ 5 * D sh f f + (1.003 * ∑ i ∈ range 70, y i ^ 2 + (335 * ∑ i ∈ range 70, (tq i * eps i) ^ 2) * D sh f f)
  have e:ga=1-(5+1.003*par 2+335*∑ e∈range 70,(tq e*eps e)^2)/(ka*4) := rfl
  have:∑ c∈range 5,W (Nu c) f f≤(1-ga)*D sh f f := by
    rw [e,sub_sub_cancel,div_mul_eq_mul_div,le_div_iff₀ (by positivity)]; /-> ⊢ (∑ c ∈ range 5, W (Nu c) f f) * (ka * 4) ≤ (5 + 1.003 * par 2 + 335 * ∑ e ∈ range 70, (tq e * eps e) ^ 2) * D sh f f -/ linarith
  rw [Qe]; /-> ⊢ 0 ≤ D sh f f - ∑ c ∈ range 5, W (Nu c) f f - ga * D sh f f -/ linarith
lemma en2 {f:Space→ℝ} (hf:Trial f) (d:Differentiable ℝ f) : (molecule 1 1 nuclei).energy (fun x=>f (x 0))=Q 70 f f+(rep-sh)*∫ x,f x^2 := by
  have n:nuclei=nucleiOf 5 (fun _=>1) nu := by simp [nuclei,nucleiOf,List.range_succ,nu]
  --> n : nuclei = nucleiOf 5 (fun x => 1) nu
  have r:nuclearRepulsion nuclei=rep := by rw [n,nuclearRepulsion_nucleiOf]; /-> ⊢ ∑ a ∈ range 5, ∑ b ∈ range a, 1 * 1 / √(∑ k ∈ range 3, (nu a k - nu b k) ^ 2) = rep -/ simp only [rep,Nat.cast_one]
  rw [en _ d,r,n,Qe,De hf]
  --> ⊢ ∫ (x : Space), gradSq f x / 2 + (rep - (List.map (fun n => n.1 / ‖x - n.2‖) (nucleiOf 5 (fun x => 1) nu)).sum) * f x ^ 2 = ((∫ (x : Space), gradSq f x) / 2 + sh * ∫ (x : Space), f x ^ 2) - ∑ c ∈ range 5, W (Nu c) f f + (rep - sh) * ∫ (x : Space), f x ^ 2
  simp only [sum_nucleiOf,sub_mul,sum_mul,W,Nu,←sq]
  --> ⊢ ∫ (x : Space), gradSq f x / 2 + (rep * f x ^ 2 - ∑ i ∈ range 5, 1 / ‖x - !₂[nu i 0, nu i 1, nu i 2]‖ * f x ^ 2) = (… - ∑ c ∈ range 5, ∫ (x : Space), 1 / ‖x - !₂[nu c 0, nu c 1, nu c 2]‖ * f x ^ 2) + ((rep * ∫ (x : Space), f x ^ 2) - sh * ∫ (x : Space), f x ^ 2)
  rw [integral_add (by unfold gradSq; fun_prop) (by fun_prop),integral_sub (by fun_prop) (by fun_prop),integral_finsetSum _ (by intros; fun_prop),integral_div,integral_const_mul]; /-> ⊢ (∫ (a : Space), gradSq f a) / 2 + ((rep * ∫ (a : Space), f a ^ 2) - ∑ i ∈ range 5, ∫ (a : Space), 1 / ‖a - !₂[nu i 0, nu i 1, nu i 2]‖ * f a ^ 2) = … -/ ring
lemma fin (H:M.Facts) : Claim (1.3789569957477248071497772840338) ∧ ¬Claim (1.3789569957477248071966698557729) := by
  have G:=gap H
  --> G : IndexLE Trial (fun f => Q 70 f f - ga * D sh f f) 1
  obtain ⟨h,-,-,-,-,g0,h1,h2,h3,h4⟩:=H
  --> h : 0 < sh;  g0 : 0 < ga;  h1 : qq + qe < ga * dd;  h2 : ep ^ 2 ≤ ga * (qq - qe)
  --> h3 : 1.3789569957477248071497772840338 ≤ rep - sh
  --> h4 : qq + qe < (1.3789569957477248071966698557729 - rep + sh) * sm 70 70 ∧ True
  have h:0<sh := by exact_mod_cast h
  have g0:0<ga := by exact_mod_cast g0
  have w:|qq-Q 70 (U 70) (U 70)|≤qe := by
    refine le_of_eq_of_le ?_ (wer h)
    --> ⊢ |qq - Q 70 (U 70) (U 70)| = |∑ c ∈ range 5, (W (Nu c) (U 70) (U 70) - wv 70 c)|
    rw [Qe,dme,sum_sub_distrib,show qq=dm 70 70-∑ c∈range 5,wv 70 c from rfl]; congr 1; /-> ⊢ dm 70 70 - ∑ c ∈ range 5, wv 70 c - (dm 70 70 - ∑ c ∈ range 5, W (Nu c) (U 70) (U 70)) = ∑ x ∈ range 5, W (Nu x) (U 70) (U 70) - ∑ x ∈ range 5, wv 70 x -/ ring
  obtain ⟨w1,w2⟩:=abs_le.1 w
  --> w1 : -qe ≤ qq - Q 70 (U 70) (U 70);  w2 : qq - Q 70 (U 70) (U 70) ≤ qe
  have R:=regular_molecule 1 1 nuclei
  --> R : Regular (molecule 1 1 nuclei)
  constructor
  --> ⊢ Claim 1.3789569957477248071497772840338
  · refine h3.trans (R.le_groundEnergy_iff.2 fun ψ t _=>?_)
    --> ψ : (Fin 1 → Space) → ℝ;  t : Test ψ;  x✝ : (molecule 1 1 nuclei).Allowed ψ
    --> ⊢ (rep - sh) * ∫ (x : Fin 1 → Space), ψ x ^ 2 ≤ (molecule 1 1 nuclei).energy ψ
    obtain ⟨f,tf,rfl⟩:∃ f:Space→ℝ,Test f∧ψ=fun x=>f (x 0) := by
      refine ⟨_,(Slice.one 0).test t 0,?_⟩
      --> ⊢ ψ = fun x => ψ ((Slice.one 0).put 0 (x 0))
      ext x; congr 1; funext i; fin_cases i; /-> x : Fin 1 → Space  ⊢ x ((fun i => i) ⟨0, ⋯⟩) = (Slice.one 0).put 0 (x 0) ((fun i => i) ⟨0, ⋯⟩) -/ simp
    --> ⊢ (rep - sh) * ∫ (x : Fin 1 → Space), (fun x => f (x 0)) x ^ 2 ≤ (molecule 1 1 nuclei).energy fun x => f (x 0)
    have F:IsForm Trial (Q 70) := (fD sh).sub (by
      --> ⊢ IsForm Trial fun f g => ∑ c ∈ range 5, ch 70 c * W (Nu c) f g
      simp only [sum_range_succ,sum_range_zero,zero_add]
      --> ⊢ IsForm Trial fun f g => ch 70 0 * W (Nu 0) f g + ch 70 1 * W (Nu 1) f g + ch 70 2 * W (Nu 2) f g + ch 70 3 * W (Nu 3) f g + ch 70 4 * W (Nu 4) f g
      exact (((((fW _).mul _).add ((fW _).mul _)).add ((fW _).mul _)).add ((fW _).mul _)).add ((fW _).mul _))
    have:=temp (u:=U 70) F g0 G (tX _ _) (fun _=>Dp h) (fun _=>res h 70) (by rw [dme]; unfold dd at h1; linarith) (le_trans (b:=ga*(qq-qe)) h2 (by gcongr; linarith)) tf.trial
    --> this : 0 ≤ Q 70 f f
    rw [en2 tf.trial (tf.smooth.differentiable (by simp)),i1 fun x=>f x^2]; /-> ⊢ (rep - sh) * ∫ (x : Space), f x ^ 2 ≤ Q 70 f f + (rep - sh) * ∫ (x : Space), f x ^ 2 -/ linarith
  --> ⊢ ¬Claim 1.3789569957477248071966698557729
  · have t:Trial fun x:Config 1=>U 70 (x 0) := by simpa using Trial.prod (ι:=Fin 1) fun _=>tX (co 5) 70
    refine not_le.2 (R.groundEnergy_lt ((smoothable_pauli 1).admits t fun i j n=>(n (Subsingleton.elim _ _)).elim) ?_)
    --> ⊢ ((molecule 1 1 nuclei).energy fun x => U 70 (x 0)) < 1.3789569957477248071966698557729 * ∫ (x : Config 1), U 70 (x 0) ^ 2
    have s:∫ x,U 70 x^2=sm 70 70 := by simp only [sq]; /-> ⊢ ∫ (x : Space), U 70 x * U 70 x = sm 70 70 -/ exact sX _ _ _ _
    have d (a A):Differentiable ℝ (g a A) := (show ContDiff ℝ (⊤:ℕ∞) (g a A) by unfold g; fun_prop).differentiable (by simp)
    rw [en2 (f:=U 70) (tX _ _) (Differentiable.fun_sum fun _ _=>(d _ _).const_mul _),i1 fun x=>U 70 x^2,s]; /-> ⊢ Q 70 (U 70) (U 70) + (rep - sh) * sm 70 70 < 1.3789569957477248071966698557729 * sm 70 70 -/ linarith
end My
end
end

-- Module Main
theorem Facts.M (h : _root_.Facts) : M.Facts := …  -- left out, as it's much like another proof
section
theorem main : Facts → Claim (1.3789569957477248071497772840338) ∧ ¬Claim (1.3789569957477248071966698557729) := fun h => My.fin h.M
end
```
